# Energy of the cluster BeLiBH₄: bounds proved in Lean

## Problem

I want rigorous lower and upper bounds on the ground-state energy of the cluster BeLiBH₄, in hartree. It has 16 electrons, whose total spin is free. The Hamiltonian is the nonrelativistic Coulomb one, with fixed point nuclei, and the energy includes their repulsion. The Lean file below gives their positions in bohr.

## Result

The exact value is between -93.67 and -49.0593. The bounds differ by 48% of the size of the lower one.

## The claim in Lean 4

```lean
import Mathlib

open MeasureTheory

abbrev Space := EuclideanSpace ℝ (Fin 3)

/-- `N` quantum particles: their masses, their potential energy, and a condition on their wave function. -/
structure Particles (N : ℕ) where
  mass : Fin N → ℝ
  potential : (Fin N → Space) → ℝ
  Allowed : ((Fin N → Space) → ℝ) → Prop

def Particles.IsState {N : ℕ} (S : Particles N) (ψ : (Fin N → Space) → ℝ) : Prop :=
  ContDiff ℝ (⊤ : ℕ∞) ψ ∧ HasCompactSupport ψ ∧ S.Allowed ψ ∧ ∫ x, ψ x ^ 2 = 1

noncomputable def kinetic {N : ℕ} (mass : Fin N → ℝ) (ψ : (Fin N → Space) → ℝ)
    (x : Fin N → Space) : ℝ :=
  ∑ i, ∑ k, fderiv ℝ ψ x (Pi.single i (EuclideanSpace.single k 1)) ^ 2 / (2 * mass i)

noncomputable def Particles.energy {N : ℕ} (S : Particles N) (ψ : (Fin N → Space) → ℝ) : ℝ :=
  ∫ x, (kinetic S.mass ψ x + S.potential x * ψ x ^ 2)

noncomputable def Particles.groundEnergy {N : ℕ} (S : Particles N) : ℝ :=
  sInf (S.energy '' {ψ | S.IsState ψ})

/-- The Pauli principle for electrons, of which the first `up` have spin up and the rest spin down. -/
def Pauli {N : ℕ} (up : ℕ) (ψ : (Fin N → Space) → ℝ) : Prop :=
  ∀ i j : Fin N, i ≠ j → (i.val < up ↔ j.val < up) → ∀ x, ψ (x ∘ Equiv.swap i j) = -ψ x

/-- The Coulomb energy of electrons at `x`, among nuclei given as (charge, position). -/
noncomputable def coulomb {N : ℕ} (nuclei : List (ℝ × Space)) (x : Fin N → Space) : ℝ :=
  ∑ i, ((∑ j ∈ Finset.Iio i, 1 / ‖x i - x j‖) - (nuclei.map fun n => n.1 / ‖x i - n.2‖).sum)

/-- The Coulomb repulsion of the nuclei, with each pair counted once. -/
noncomputable def nuclearRepulsion : List (ℝ × Space) → ℝ
  | [] => 0
  | n :: rest => (rest.map fun m => n.1 * m.1 / ‖n.2 - m.2‖).sum + nuclearRepulsion rest

/-- `N` electrons, `up` of them with spin up, among fixed nuclei. -/
noncomputable def molecule (N up : ℕ) (nuclei : List (ℝ × Space)) : Particles N where
  mass _ := 1
  potential x := coulomb nuclei x + nuclearRepulsion nuclei
  Allowed := Pauli up

/-- The same particles, with a further condition on their wave function. -/
def Particles.restrict {N : ℕ} (S : Particles N) (P : ((Fin N → Space) → ℝ) → Prop) : Particles N :=
  { S with Allowed := fun ψ => S.Allowed ψ ∧ P ψ }

/-- The same particles, with `V` added to their potential energy. -/
def Particles.perturb {N : ℕ} (S : Particles N) (V : (Fin N → Space) → ℝ) : Particles N :=
  { S with potential := fun x => S.potential x + V x }

/-- The energy levels, by the min-max principle. They are counted from 0, with multiplicity. -/
noncomputable def Particles.level {N : ℕ} (S : Particles N) (k : ℕ) : ℝ :=
  sInf {E | ∃ ψ : Fin (k + 1) → (Fin N → Space) → ℝ, ∀ c : Fin (k + 1) → ℝ, ∑ a, c a ^ 2 = 1 →
    S.IsState (∑ a, c a • ψ a) ∧ S.energy (∑ a, c a • ψ a) ≤ E}

noncomputable def mean {N : ℕ} (f ψ : (Fin N → Space) → ℝ) : ℝ :=
  ∫ x, f x * ψ x ^ 2

/-- The value of `A` in the ground state, or its least value if there are several: the lower limit of
`A ψ` as the energy of `ψ` tends to the lowest. -/
noncomputable def Particles.groundValue {N : ℕ} (S : Particles N) (A : ((Fin N → Space) → ℝ) → ℝ) : ℝ :=
  sSup {a | ∃ ε > 0, ∀ ψ, S.IsState ψ → S.energy ψ ≤ S.groundEnergy + ε → a ≤ A ψ}

noncomputable def nuclei : List (ℝ × Space) :=
  [(5, !₂[0.694, -1.176, 0]), (4, !₂[-1.963, 0.559, 0]), (3, !₂[2.537, 2.533, 0]),
   (1, !₂[2.568, -2.446, 0]), (1, !₂[-4.25, 1.64, 0]), (1, !₂[-0.775, -1.574, 1.818]),
   (1, !₂[-0.775, -1.574, -1.818])]

noncomputable def quantity : ℝ :=
  (molecule 16 8 nuclei).groundEnergy

def Claim (bound : ℝ) : Prop :=
  bound ≤ quantity
```

## Numerical facts

These assertions were checked in ball arithmetic. The proof assumes them, as the proposition `Facts` about exact real numbers, with their definitions in the namespace `Numerics`. A body of `...` stands for an array in the certificate.

```python
# Left out here: 70 repetitive lines, which define qm_gauss_derivative, qm_gauss_coefficient, qm_boys_down, qm_hermite_coulomb, qm_expansion, qm_product, qm_overlap, qm_slopes, qm_triple, ZZ, XX, ge and more.

nrep = sum(ZZ(a)*ZZ(b)/sqrt(sum((XX(a,k)-XX(b,k))**2 for k in range(3))) for a in range(7) for b in range(a))
def ov(p: Nat,q: Nat,k: Nat) -> Real:
    return qm_overlap(ge(p),gx(p,k),0,ge(q),gx(q,k),0)
@table(129,129)
def uS(p: Nat,q: Nat) -> Real:
    return prod(ov(p,q,k) for k in range(3))
@table(8,8)
def uW(i: Nat,j: Nat) -> Real:
    return sum(gc(j,p)*sum(uS(p,q)*gc(i,q) for q in range(129)) for p in range(129))-sum(uW(k,j)*uW(k,i)/uW(k,k) for k in range(i))
@table(8,129)
def uU(i: Nat,p: Nat) -> Real:
    return (gc(i,p)-sum(uW(k,i)/sqrt(uW(k,k))*uU(k,p) for k in range(i)))/sqrt(uW(i,i))
@table(129,129)
def uP(p: Nat,q: Nat) -> Real:
    return sum(uU(i,p)*uU(i,q) for i in range(8))
def uE(p: Nat,q: Nat,k: Nat) -> Real:
    return qm_product(ge(p),gx(p,k),0,ge(q),gx(q,k),0,0)
@table(129,129)
def uK(p: Nat,q: Nat) -> Real:
    return uE(p,q,0)*uE(p,q,1)*uE(p,q,2)
@table(129,129,3)
def uC(p: Nat,q: Nat,k: Nat) -> Real:
    return (ge(p)*gx(p,k)+ge(q)*gx(q,k))/(ge(p)+ge(q))
def uV(p: Nat,q: Nat,a: Nat) -> Real:
    return 2*pi/(ge(p)+ge(q))*(uK(p,q)*qm_hermite_coulomb(ge(p)+ge(q),0,0,0,uC(p,q,0)-XX(a,0),uC(p,q,1)-XX(a,1),uC(p,q,2)-XX(a,2)))
def uT(p: Nat,q: Nat,k: Nat) -> Real:
    return prod(qm_slopes(ge(p),gx(p,j),0,ge(q),gx(q,j),0) if j==k else ov(p,q,j) for j in range(3))
def uG(p: Nat,q: Nat,r: Nat,s: Nat) -> Real:
    a=ge(p)+ge(q)
    b=ge(r)+ge(s)
    return 2*pi**2*sqrt(pi/(a+b))/(a*b)*(uK(p,q)*(uK(r,s)*boys(0,a*b/(a+b)*((uC(p,q,0)-uC(r,s,0))**2+(uC(p,q,1)-uC(r,s,1))**2+(uC(p,q,2)-uC(r,s,2))**2))))
def uH(p: Nat,q: Nat) -> Real:
    return sum(uT(p,q,k)/2 for k in range(3))-sum(ZZ(a)*uV(p,q,a) for a in range(7))
assert all(0<ge(p) for p in range(129))
assert all(0<uW(i,i) for i in range(8))
def uA(p: Nat,q: Nat,r: Nat,s: Nat) -> Real:
    return (uP(p,q)+uP(p,q))*(uP(r,s)+uP(r,s))-uP(p,s)*uP(q,r)-uP(p,s)*uP(q,r)
def uB(p: Nat,q: Nat,r: Nat,s: Nat) -> Real:
    return uA(p,q,r,s)+(uA(p,q,s,r) if s<r else 0)
assert show(nrep+sum((uP(p,q)+uP(p,q))*uH(p,q) for p in range(129) for q in range(129))+sum((uB(p,q,r,s)+(uB(q,p,r,s) if q<p else 0))*uG(p,q,r,s) for p in range(129) for q in range(p+1) for r in range(129) for s in range(r+1))/2) < -49.0593

def cc(a: Nat,j: Nat) -> Real: ...
def qq(a: Nat,j: Nat) -> Real: ...
def bb(j: Nat) -> Real: ...
def vv(j: Nat) -> Real: ...
def ww(j: Nat) -> Real: ...
ee = -1.56
@table(40000)
def RR(i: Nat) -> Real:
    return (exp(i/2048)-1)/4
def yy(j: Nat,r: Real) -> Real:
    return 1/(1+bb(j)*r)
def hh(j: Nat,r: Real) -> Real:
    return bb(j)*(yy(j,r)+yy(j,r)**2+yy(j,r)**3+yy(j,r)**4+2*yy(j,r)**5)
def sof(m: Real,r: Real) -> Real:
    return 2*m/sqrt(pi)*boys(0,m**2*r**2)
@table(48,10,16001)
def kt(w: Nat,j: Nat,i: Nat) -> Real:
    return sof(1/sqrt(ww(w)+vv(j)),RR(i))
def mn(i: Nat,c: Real,x: Real,y: Real) -> Real:
    return min(c*x,c*(0 if 16000<=i+1 else y))
@table(7,16000)
def sl(a: Nat,i: Nat) -> Real:
    return sum(mn(i,cc(a,j),yy(j,RR(i))**4,yy(j,RR(i+1))**4) for j in range(10))
@table(7,16000)
def su(a: Nat,i: Nat) -> Real:
    return sum(mn(i,-cc(a,j),yy(j,RR(i))**4,yy(j,RR(i+1))**4) for j in range(10))
@table(7,16000)
def dl(a: Nat,i: Nat) -> Real:
    return sum(mn(i,-cc(a,j),hh(j,RR(i)),hh(j,RR(i+1))) for j in range(10))
@table(50,7,16000)
def T0(w: Nat,a: Nat,i: Nat) -> Real:
    return sl(a,i) if w==48 else su(a,i) if w==49 else dl(a,i)+sum(mn(i,qq(a,j),kt(w,j,i),kt(w,j,i+1)) for j in range(10))-max(-sl(a,i),-su(a,i))**2/2
@table(11,50,7,16000)
def TT(l: Nat,w: Nat,a: Nat,i: Nat) -> Real:
    return T0(w,a,i) if l==0 else TT(l-1,w,a,i) if 16000<=i+2**(l-1) else min(TT(l-1,w,a,i),TT(l-1,w,a,i+2**(l-1)))
@table(48)
def se(w: Nat) -> Real:
    return 1/sqrt(2*pi*ww(w))
def fnd(n: Nat,i: Nat,r: Real) -> Nat:
    return i if n==0 else fnd(n-1,i+2**(n-1) if RR(i+2**(n-1))<r else i,r)
@table(17000)
def lgg(n: Nat) -> Nat:
    return sum(1 if 2**(k+1)<=n else 0 for k in range(10))
def rq(w: Nat,a: Nat,i: Nat,j: Nat) -> Real:
    return min(TT(lgg(j-i),w,a,i),TT(lgg(j-i),w,a,j-2**lgg(j-i)))
def dis(a: Nat,x: Real,y: Real,z: Real) -> Real:
    return sqrt((x-XX(a,0))**2+(y-XX(a,1))**2+(z-XX(a,2))**2)
@table(7,7)
def dd(a: Nat,b: Nat) -> Real:
    return sum((XX(a,k)-XX(b,k))**2 for k in range(3))
def pick(x: Real,y: Real,z: Real) -> Nat:
    @table(7)
    def I(a: Nat) -> Nat:
        return min(15999,fnd(14,0,dis(a,x,y,z)))
    def f(w: Nat) -> Real:
        return sum(T0(w,a,I(a)) for a in range(7))-se(w)
    def g(n: Nat,w: Nat) -> Nat:
        return w if 47<w+n else w+n if f(w+n-1)<f(w+n) else w
    return g(1,g(2,g(4,g(8,g(16,g(32,0))))))
def cell(w: Nat,x: Real,y: Real,z: Real,d: Real) -> Real:
    @table(7)
    def r(a: Nat) -> Real:
        return dis(a,x,y,z)
    @table(7)
    def I(a: Nat) -> Nat:
        return min(15999,fnd(14,0,r(a)-d))
    @table(7)
    def J(a: Nat) -> Nat:
        return min(16000,fnd(14,0,r(a)+d)+1)
    @table(7)
    def s(a: Nat) -> Real:
        return (rq(48,a,I(a),J(a))-rq(49,a,I(a),J(a)))/2
    @table(7)
    def e(a: Nat) -> Real:
        return s(a)-rq(48,a,I(a),J(a))+abs(s(a))*min(2,2*d/r(a))
    bad=sum(0 if 0<r(a) and (I(a)==0 or RR(I(a))<=r(a)-d) and (16000<=J(a) or r(a)+d<=RR(J(a))) and J(a)-2**lgg(J(a)-I(a))<=I(a)+2**lgg(J(a)-I(a)) and 2**lgg(J(a)-I(a))<=J(a) else 1 for a in range(7))
    return sum(rq(w,a,I(a),J(a)) for a in range(7))-se(w)-sum(s(a)/r(a)*(s(b)/r(b))*((r(a)*r(a)+r(b)*r(b)-dd(a,b))/2)+abs(s(a))*e(b)+e(a)*(abs(s(b))+e(b)) for a in range(7) for b in range(a)) if bad==0 else ee-1
def sg(i: Nat,x: Real,h: Real) -> Real:
    return x-h/2 if i==0 else x+h/2
def tree(n: Nat,x: Real,y: Real,z: Real,h: Real) -> Nat:
    return (1 if show(x)+show(y)+show(z)<RR(40000+n) else 1) if n==0 else 0 if ee<=cell(pick(x,y,z)%48,x,y,z,1.7321*h) else sum(tree(n-1,sg(i//4,x,h),sg(i//2%2,y,h),sg(i%2,z,h),h/2) for i in range(8))
assert all(0<bb(j) and 0<vv(j) for j in range(10))
assert all(0<ww(w) for w in range(48))
assert all(ZZ(a)<=sum(cc(a,j) for j in range(10)) for a in range(7))
assert all(RR(15999)+abs(XX(a,k))<=1024 for a in range(7) for k in range(3))
def far(a: Nat) -> Real:
    return max(-sl(a,15999),-su(a,15999))
assert ee<=sum(T0(47,a,15999) for a in range(7))-se(47)-sum(far(a)*far(b) for a in range(7) for b in range(a))
jj = sum(qq(a,j)*sof(1/sqrt(vv(j)+vv(k)),0 if a==b else sqrt(dd(a,b)))*qq(b,k) for a in range(7) for j in range(10) for b in range(7) for k in range(10))
assert -93.67<=show(16*ee-jj/2+nrep)
assert tree(34,0,0,0,1024)==0
```

## Proof

Comments that start with `-->` or `/->` are Lean's own output: what is new in the first goal and its hypotheses before the next tactic, apart from very long entries. In them, … is a subterm that hasn't changed since that goal or hypothesis was last shown.

```lean
-- Left out here: 933 repetitive declarations (Config, unit, unitOf, …, Facts).
section
section
open QM Numerics Finset
noncomputable def nuc (a:ℕ):Space := !₂[XX a 0,XX a 1,XX a 2]
lemma nuceq : nuclei=nucleiOf 7 ZZ XX := rfl
lemma nrepeq : nuclearRepulsion nuclei=nrep := by rw [nuceq,nuclearRepulsion_nucleiOf];rfl
noncomputable def bas (p:ℕ) := gto (ge p) (.toLp 2 fun k=>gx p k) (fun _=>0)
lemma hs0 (a A b B F) : hermiteSum a A (fun _=>0) b B (fun _=>0) F = qm_product a (A 0) 0 b (B 0) 0 0*qm_product a (A 1) 0 b (B 1) 0 0*qm_product a (A 2) 0 b (B 2) 0 0*F ![0,0,0] := by
  simp [hermiteSum,mul_assoc]
lemma hc0 (p x y z):qm_hermite_coulomb p 0 0 0 x y z=boys 0 (p*(x^2+y^2+z^2)) := …  -- left out, as it's much like another proof
lemma tri (f:ℕ→ℕ→ℝ) (n):∑p∈range n,∑q∈range n,f p q=∑p∈range n,∑q∈range (p+1),(f p q+if q<p then f q p else 0) := …  -- left out, as it's much like another proof
lemma upper (h:Up.Facts) : quantity < -49.0593 := by
  obtain ⟨h1,h2,h3,_⟩:=h
  --> h1 : ∀ p < 129, 0 < ge p;  h2 : ∀ i < 8, 0 < uW i i
  --> h3 : nrep + ∑ p ∈ range 129, ∑ q ∈ range 129, (uP p q + uP p q) * uH p q + (∑ p ∈ range 129, ∑ q ∈ range (p + 1), ∑ r ∈ range 129, ∑ s ∈ range (r + 1), (uB p q r s + if q < p then uB q p r s else 0) * uG p q r s) / 2 < -49.0593
  --> right✝ : True
  have hb:∀p<129,Trial (bas p):=fun p hp=>by have:=h1 p hp;unfold bas;/-> p : ℕ;  hp : p < 129;  this : 0 < ge p  ⊢ Trial (gto (ge p) (WithLp.toLp 2 fun k => gx p ↑k) fun x => 0) -/ fun_prop (disch:=assumption)
  have ps {p q} (hp:p<129) (hq:q<129):=add_pos (h1 p hp) (h1 q hq)
  --> ps : ∀ {p q : ℕ}, p < 129 → q < 129 → 0 < ge p + ge q
  have ho:Orbitals 8 (combine 129 bas uU):=orbitals_of_gramSchmidt hb uS gc uW
    (fun p hp q hq=>by unfold bas;rw [gto_overlap (ps hp hq),uS,prod_range];/-> p : ℕ;  hp : p < 129;  q : ℕ;  hq : q < 129  ⊢ ∏ k, qm_overlap (ge p) ((WithLp.toLp 2 fun k => gx p ↑k).ofLp k) 0 (ge q) ((WithLp.toLp 2 fun k => gx q ↑k).ofLp k) 0 = ∏ i, ov p q ↑i -/ rfl)
    (fun j _ i _=>by rw [uW];try (congr 1;first|exact sum_attach _ (fun k=>uW k j*uW k i/uW k k)|simp only [sum_range]))
    (fun i p=>by rw [uU];try (congr 2;first|exact sum_attach _ (fun k=>uW k i/√(uW k k)*uU k p)|simp only [sum_range])) h2
  obtain ⟨a,b,c⟩:=occupy_spec (N:=16) ho ho rfl
  --> a : Trial (occupy 16 8 (combine 129 bas uU) (combine 129 bas uU))
  --> b : Pauli 8 (occupy 16 8 (combine 129 bas uU) (combine 129 bas uU))
  --> c : ∫ (x : Config 16), occupy 16 8 (combine 129 bas uU) (combine 129 bas uU) x ^ 2 = 1
  apply (regular_molecule 16 8 nuclei).groundEnergy_lt ((smoothable_pauli 8).admits a b)
  --> ⊢ (molecule 16 8 nuclei).energy (occupy 16 8 (combine 129 bas uU) (combine 129 bas uU)) < -49.0593 * ∫ (x : Config 16), occupy 16 8 (combine 129 bas uU) (combine 129 bas uU) x ^ 2
  rw [c,mul_one,←form_self,(elements_molecule 16 8 nuclei).density hb (P:=uP) (Q:=uP) ho ho rfl (fun _ _=>rfl) (fun _ _=>rfl),nrepeq]
  --> ⊢ nrep + ∑ p ∈ range 129, ∑ q ∈ range 129, (uP p q + uP p q) * form₁ (fun y => -(List.map (fun n => n.1 / ‖y - n.2‖) nuclei).sum) (bas p) (bas q) + (∑ p ∈ range 129, ∑ q ∈ range 129, ∑ r ∈ range 129, ∑ s ∈ range 129, ((uP p q + uP p q) * (uP r s + uP r s) - uP p s * uP q r - uP p s * uP q r) * ∫ (y : Space) (z : Space), (bas p * bas q) y * (bas r * bas s) z / ‖y - z‖) / 2 < -49.0593
  refine lt_of_eq_of_lt ?_ h3
  --> ⊢ … = nrep + ∑ p ∈ range 129, ∑ q ∈ range 129, (uP p q + uP p q) * uH p q + (∑ p ∈ range 129, ∑ q ∈ range (p + 1), ∑ r ∈ range 129, ∑ s ∈ range (r + 1), (uB p q r s + if q < p then uB q p r s else 0) * uG p q r s) / 2
  refine congrArg₂ (fun a b:ℝ=>nrep+a+b/2) ?_ ?_
  --> ⊢ ∑ p ∈ range 129, ∑ q ∈ range 129, (uP p q + uP p q) * form₁ (fun y => -(List.map (fun n => n.1 / ‖y - n.2‖) nuclei).sum) (bas p) (bas q) = ∑ p ∈ range 129, ∑ q ∈ range 129, (uP p q + uP p q) * uH p q
  · refine sum_congr rfl fun p hp=>sum_congr rfl fun q hq=>?_
    --> p : ℕ;  hp : p ∈ range 129;  q : ℕ;  hq : q ∈ range 129  ⊢ … = (uP p q + uP p q) * uH p q
    rw [mem_range] at hp hq
    --> hp : p < 129;  hq : q < 129
    congr 1
    --> ⊢ form₁ (fun y => -(List.map (fun n => n.1 / ‖y - n.2‖) nuclei).sum) (bas p) (bas q) = uH p q
    have t1:=hb p hp
    --> t1 : Trial (bas p)
    have t2:=hb q hq
    --> t2 : Trial (bas q)
    have v (a):uV p q a=∫x,1/‖x-nuc a‖*(bas p x*bas q x):=by
      unfold bas;rw [gto_coulomb (ps hp hq),hs0,hermiteCoulomb_eq];rfl
    have t (k:Fin 3):uT p q k=∫x,pd (unit k) (bas p) x*pd (unit k) (bas q) x:=by
      unfold bas;rw [gto_slopes (ps hp hq),uT,prod_range];simp only [Fin.val_inj];/-> ⊢ (∏ x, if x = k then qm_slopes (ge p) (gx p ↑x) 0 (ge q) (gx q ↑x) 0 else ov p q ↑x) = ∏ x, if x = k then qm_slopes (ge p) (gx p ↑x) 0 (ge q) (gx q ↑x) 0 else qm_overlap (ge p) (gx p ↑x) 0 (ge q) (gx q ↑x) 0 -/ rfl
    trans ∫x,(∑k,pd (unit k) (bas p) x*pd (unit k) (bas q) x/2-∑a∈range 7,ZZ a*(1/‖x-nuc a‖*(bas p x*bas q x)))
    --> ⊢ … = ∫ (x : Space), ∑ k, pd (unit k) (bas p) x * pd (unit k) (bas q) x / 2 - ∑ a ∈ range 7, ZZ a * (1 / ‖x - nuc a‖ * (bas p x * bas q x))
    · simp only [form₁,nuceq,sum_nucleiOf,nuc,neg_mul,sum_mul,div_eq_mul_inv,one_mul,mul_assoc,←sub_eq_add_neg]
    --> ⊢ ∫ (x : Space), ∑ k, pd (unit k) (bas p) x * pd (unit k) (bas q) x / 2 - ∑ a ∈ range 7, ZZ a * (1 / ‖x - nuc a‖ * (bas p x * bas q x)) = uH p q
    rw [uH,sum_range (n:=3)]
    --> ⊢ … = ∑ i, uT p q ↑i / 2 - ∑ a ∈ range 7, ZZ a * uV p q a
    simp (disch:=fun_prop) only [integral_sub,integral_finsetSum,integral_div,integral_const_mul,v,t]
  --> ⊢ ∑ p ∈ range 129, … = ∑ p ∈ range 129, …
  · have fold (g:ℕ→ℕ→ℕ→ℕ→ℝ) (x:∀p q r s,g q p r s=g p q r s) (y:∀p q r s,g p q s r=g p q r s) (z:∀p<129,∀q<129,∀r<129,∀s<129,g p q r s=uG p q r s):∑p∈range 129,∑q∈range 129,∑r∈range 129,∑s∈range 129,uA p q r s*g p q r s=∑p∈range 129,∑q∈range (p+1),∑r∈range 129,∑s∈range (r+1),(uB p q r s+if q<p then uB q p r s else 0)*uG p q r s:=by
      rw [tri]
      --> ⊢ ∑ p ∈ range 129, ∑ q ∈ range (p + 1), (… + if q < p then ∑ r ∈ range 129, ∑ s ∈ range 129, uA q p r s * g q p r s else 0) = …
      refine sum_congr rfl fun p hp=>sum_congr rfl fun q hq=>?_
      --> p : ℕ;  hp : p ∈ range 129;  q : ℕ;  hq : q ∈ range (p + 1)
      --> ⊢ (∑ r ∈ range 129, ∑ s ∈ range 129, uA p q r s * g p q r s + if q < p then ∑ r ∈ range 129, ∑ s ∈ range 129, uA q p r s * g q p r s else 0) = ∑ r ∈ range 129, ∑ s ∈ range (r + 1), (uB p q r s + if q < p then uB q p r s else 0) * uG p q r s
      split_ifs
      --> h✝ : q < p
      --> ⊢ … + … = ∑ x ∈ range 129, ∑ x_1 ∈ range (x + 1), (uB p q x x_1 + uB q p x x_1) * uG p q x x_1
      all_goals
        simp only [add_zero,←sum_add_distrib]
        rw [tri]
        refine sum_congr rfl fun r hr=>sum_congr rfl fun s hs=>?_
        rw [mem_range] at hp hq hr hs
        simp only [x p q,y p q r s,z p hp q (by omega) r hr s (by omega),uB]
        split_ifs <;> ring
    refine fold _ (fun p q r s=>by simp only [mul_comm (bas q) (bas p),mul_comm (bas q _) (bas p _)]) (fun p q r s=>by simp only [mul_comm (bas s) (bas r),mul_comm (bas s _) (bas r _)]) fun p hp q hq r hr s hs=>?_
    --> p : ℕ;  hp : p < 129;  q : ℕ;  hq : q < 129;  r : ℕ;  hr : r < 129;  s : ℕ;  hs : s < 129
    --> ⊢ ∫ (y : Space) (z : Space), (bas p * bas q) y * (bas r * bas s) z / ‖y - z‖ = uG p q r s
    simp only [bas,Pi.mul_apply]
    --> ⊢ ∫ (y : Space) (z : Space), gto (ge p) (WithLp.toLp 2 fun k => gx p ↑k) (fun x => 0) y * gto (ge q) (WithLp.toLp 2 fun k => gx q ↑k) (fun x => 0) y * (gto (ge r) (WithLp.toLp 2 fun k => gx r ↑k) (fun x => 0) z * gto (ge s) (WithLp.toLp 2 fun k => gx s ↑k) (fun x => 0) z) / ‖y - z‖ = uG p q r s
    rw [gto_repulsion (ps hp hq) (ps hr hs),hs0,hs0,hermiteCoulomb_eq]
    erw [pow_zero,one_mul,hc0];rfl
end
end

-- Module Lo
def Lo.Facts : Prop :=
  (∀ «j» : ℕ, «j» < (10 : ℕ) → (((0 : ℝ) < (Numerics.«bb» «j»)) ∧ ((0 : ℝ) < (Numerics.«vv» «j»)))) ∧
  (∀ «w» : ℕ, «w» < (48 : ℕ) → ((0 : ℝ) < (Numerics.«ww» «w»))) ∧
  (∀ «a» : ℕ, «a» < (7 : ℕ) → ((Numerics.«ZZ» «a») ≤ (∑ «j» ∈ Finset.range (10 : ℕ), (Numerics.«cc» «a» «j»)))) ∧
  (∀ «a» : ℕ, «a» < (7 : ℕ) → (∀ «k» : ℕ, «k» < (3 : ℕ) → (((Numerics.«RR» (15999 : ℕ)) + (|(Numerics.«XX» «a» «k»)|)) ≤ (1024 : ℝ)))) ∧
  (Numerics.«ee» ≤ (((∑ «a» ∈ Finset.range (7 : ℕ), (Numerics.«T0» (47 : ℕ) «a» (15999 : ℕ))) - (Numerics.«se» (47 : ℕ))) - (∑ «a» ∈ Finset.range (7 : ℕ), (∑ «b» ∈ Finset.range «a», ((Numerics.«far» «a») * (Numerics.«far» «b»)))))) ∧
  ((-(93.67 : ℝ)) ≤ (((((16 : ℝ) * Numerics.«ee») - (Numerics.«jj» / (2 : ℝ))) + Numerics.«nrep»))) ∧
  ((Numerics.«tree» (34 : ℕ) (0 : ℝ) (0 : ℝ) (0 : ℝ) (1024 : ℝ)) = (0 : ℕ)) ∧
  True
section
noncomputable section
namespace LL
open QM Numerics Finset
def S (a:ℕ) (r:ℝ):=∑j∈range 10,cc a j*yy j r^4
def D (a:ℕ) (r:ℝ):=∑j∈range 10,-cc a j*hh j r
def K (w a:ℕ) (r:ℝ):=∑j∈range 10,qq a j*softCoulomb (1/√(ww w+vv j)) r
def A (w a:ℕ) (r:ℝ):=D a r+K w a r-S a r^2/2
def Bin (i j:ℕ) (r:ℝ):=RR i≤ r ∧ (16000≤ j ∨ r≤RR j)
lemma rm:Monotone RR:=fun i j h=>by unfold RR;/-> ⊢ (Real.exp (↑i / 2048) - 1) / 4 ≤ (Real.exp (↑j / 2048) - 1) / 4 -/ gcongr
lemma rz:RR 0=0:=by simp [RR]
lemma rp (i):0≤RR i:=rz ▸ rm (Nat.zero_le i)
lemma sofe (m r):sof m r=softCoulomb m r:=(softCoulomb_eq_boys m r).symm
lemma mnl {i r} (h:Bin i (i+1) r) (c) (g:ℝ→ℝ) (p:0≤ g r) (m:∀x y,0≤ x→x≤ y→ g y≤ g x):mn i c (g (RR i)) (g (RR (i+1)))≤ c*g r:=by
  unfold mn
  --> ⊢ min (c * g (RR i)) (c * if 16000 ≤ i + 1 then 0 else g (RR (i + 1))) ≤ c * g r
  rcases le_total c 0 with c0|c0
  --> c0 : c ≤ 0
  · exact min_le_of_left_le (mul_le_mul_of_nonpos_left (m _ _ (rp i) h.1) c0)
  --> c0 : 0 ≤ c
  refine min_le_of_right_le (mul_le_mul_of_nonneg_left ?_ c0)
  --> ⊢ (if 16000 ≤ i + 1 then 0 else g (RR (i + 1))) ≤ g r
  split_ifs with k
  --> k : 16000 ≤ i + 1  ⊢ 0 ≤ g r
  · simpa using p
  --> k : ¬16000 ≤ i + 1  ⊢ g (RR (i + 1)) ≤ g r
  exact m _ _ ((rp i).trans h.1) (h.2.resolve_left k)
lemma base (H:Lo.Facts) (a) {i r} (h:Bin i (i+1) r):sl a i≤S a r ∧ su a i≤ -S a r ∧ |S a r|≤ max (-sl a i) (-su a i) ∧ ∀w<48,T0 w a i≤A w a r:=by
  have r0:=(rp i).trans h.1
  --> r0 : 0 ≤ r
  have y (c j) (hj:j∈range 10):=mnl h c (fun r=>yy j r^4) (by positivity) (fun x y p q=>by
    --> c : ℝ;  j : ℕ;  hj : j ∈ range 10;  x y : ℝ;  p : 0 ≤ x;  q : x ≤ y  ⊢ yy j y ^ 4 ≤ yy j x ^ 4
    have:=(H.1 j (mem_range.1 hj)).1
    --> this : 0 < bb j
    have:=p.trans q
    --> this : 0 ≤ y
    simp only [yy];/-> ⊢ (1 / (1 + bb j * y)) ^ 4 ≤ (1 / (1 + bb j * x)) ^ 4 -/ gcongr)
  --> y : ∀ (c : ℝ), ∀ j ∈ range 10, mn i c (yy j (RR i) ^ 4) (yy j (RR (i + 1)) ^ 4) ≤ c * yy j r ^ 4
  have l:sl a i≤S a r:=sum_le_sum fun j hj=>y _ j hj
  have u:su a i≤ -S a r:=by
    rw [S,←sum_neg_distrib];simp only [←neg_mul];/-> ⊢ su a i ≤ ∑ x ∈ range 10, -cc a x * yy x r ^ 4 -/ exact sum_le_sum fun j hj=>y _ j hj
  have b:|S a r|≤ max (-sl a i) (-su a i):=abs_le'.2 ⟨le_max_of_le_right (by linarith),le_max_of_le_left (by linarith)⟩
  refine ⟨l,u,b,fun w hw=>?_⟩
  --> w : ℕ;  hw : w < 48
  rw [T0,if_neg (by omega),if_neg (by omega)]
  --> ⊢ dl a i + ∑ j ∈ range 10, mn i (qq a j) (kt w j i) (kt w j (i + 1)) - max (-sl a i) (-su a i) ^ 2 / 2 ≤ A w a r
  refine sub_le_sub (add_le_add (sum_le_sum fun j hj=>?_) (sum_le_sum fun j hj=>?_)) (by rw [←sq_abs (S a r)];/-> ⊢ |S a r| ^ 2 / 2 ≤ max (-sl a i) (-su a i) ^ 2 / 2 -/ gcongr)
  --> j : ℕ;  hj : j ∈ range 10  ⊢ mn i (-cc a j) (hh j (RR i)) (hh j (RR (i + 1))) ≤ -cc a j * hh j r
  · have:=(H.1 j (mem_range.1 hj)).1
    --> this : 0 < bb j
    exact mnl h _ (hh j) (by unfold hh yy;positivity) fun x y p q=>by have:=p.trans q;unfold hh yy;/-> x y : ℝ;  p : 0 ≤ x;  q : x ≤ y;  this : 0 ≤ y  ⊢ bb j * (1 / (1 + bb j * y) + (1 / (1 + bb j * y)) ^ 2 + (1 / (1 + bb j * y)) ^ 3 + (1 / (1 + bb j * y)) ^ 4 + 2 * (1 / (1 + bb j * y)) ^ 5) ≤ bb j * (1 / (1 + bb j * x) + (1 / (1 + bb j * x)) ^ 2 + (1 / (1 + bb j * x)) ^ 3 + (1 / (1 + bb j * x)) ^ 4 + 2 * (1 / (1 + bb j * x)) ^ 5) -/ gcongr
  --> j : ℕ;  hj : j ∈ range 10
  --> ⊢ mn i (qq a j) (kt w j i) (kt w j (i + 1)) ≤ qq a j * softCoulomb (1 / √(ww w + vv j)) r
  simp only [kt,sofe]
  --> ⊢ mn i (qq a j) (softCoulomb (1 / √(ww w + vv j)) (RR i)) (softCoulomb (1 / √(ww w + vv j)) (RR (i + 1))) ≤ …
  refine mnl h _ _ (softCoulomb_nonneg (by positivity) _) fun x y p q=>?_
  --> x y : ℝ;  p : 0 ≤ x;  q : x ≤ y
  --> ⊢ softCoulomb (1 / √(ww w + vv j)) y ≤ softCoulomb (1 / √(ww w + vv j)) x
  refine mul_le_mul_of_nonneg_left (intervalIntegral.integral_mono (by positivity) (Continuous.intervalIntegrable (by fun_prop) _ _) (Continuous.intervalIntegrable (by fun_prop) _ _) fun t=>?_) (by positivity)
  --> t : ℝ  ⊢ Real.exp (-t ^ 2 * y ^ 2) ≤ Real.exp (-t ^ 2 * x ^ 2)
  simp only [neg_mul];/-> ⊢ Real.exp (-(t ^ 2 * y ^ 2)) ≤ Real.exp (-(t ^ 2 * x ^ 2)) -/ gcongr
lemma ttl {w a r v} (h:∀i,Bin i (i+1) r→T0 w a i≤ v) (l):∀i,Bin i (i+2^l) r→TT l w a i≤ v:=by
  induction l with
  --> ⊢ ∀ (i : ℕ), Bin i (i + 2 ^ 0) r → TT 0 w a i ≤ v
  | zero=>intro i b;rw [TT];/-> i : ℕ;  b : Bin i (i + 2 ^ 0) r  ⊢ (if 0 = 0 then T0 w a i else if 16000 ≤ i + 2 ^ (0 - 1) then TT (0 - 1) w a i else min (TT (0 - 1) w a i) (TT (0 - 1) w a (i + 2 ^ (0 - 1)))) ≤ v -/ simpa using h i b
  | succ l ih=>
    --> ih : ∀ (i : ℕ), Bin i (i + 2 ^ l) r → TT l w a i ≤ v
    --> ⊢ ∀ (i : ℕ), Bin i (i + 2 ^ (l + 1)) r → TT (l + 1) w a i ≤ v
    intro i b;rw [TT];simp only [Nat.add_one_ne_zero,↓reduceIte,↓reduceDIte,Nat.add_sub_cancel]
    --> i : ℕ;  b : Bin i (i + 2 ^ (l + 1)) r
    --> ⊢ (if 16000 ≤ i + 2 ^ l then TT l w a i else min (TT l w a i) (TT l w a (i + 2 ^ l))) ≤ v
    split_ifs with k
    --> k : 16000 ≤ i + 2 ^ l  ⊢ TT l w a i ≤ v
    · exact ih i ⟨b.1,.inl k⟩
    --> k : ¬16000 ≤ i + 2 ^ l  ⊢ min (TT l w a i) (TT l w a (i + 2 ^ l)) ≤ v
    rcases le_total r (RR (i+2^l)) with k|k
    --> k : r ≤ RR (i + 2 ^ l)
    · exact min_le_of_left_le (ih i ⟨b.1,.inr k⟩)
    --> k : RR (i + 2 ^ l) ≤ r
    exact min_le_of_right_le (ih _ ⟨k,by simpa only [pow_succ,mul_two,add_assoc] using b.2⟩)
lemma rql {w a r v i j} (b:Bin i j r) (k:j-2^lgg (j-i)≤ i+2^lgg (j-i) ∧ 2^lgg (j-i)≤ j) (h:∀i,Bin i (i+1) r→T0 w a i≤ v):rq w a i j≤ v:=by
  rcases le_total r (RR (i+2^lgg (j-i))) with t|t
  --> t : r ≤ RR (i + 2 ^ lgg (j - i))
  · exact min_le_of_left_le (ttl h _ _ ⟨b.1,.inr t⟩)
  --> t : RR (i + 2 ^ lgg (j - i)) ≤ r
  exact min_le_of_right_le (ttl h _ _ ⟨(rm k.1).trans t,by rw [Nat.sub_add_cancel k.2];/-> ⊢ 16000 ≤ j ∨ r ≤ RR j -/ exact b.2⟩)
def G (a:ℕ) (p:Space):Space:=(S a ‖p-nuc a‖/‖p-nuc a‖) • (p-nuc a)
def L (w:ℕ) (p:Space):=∑a∈range 7,A w a ‖p-nuc a‖-se w-∑a∈range 7,∑b∈range a,inner ℝ (G a p) (G b p)
lemma ns (s:ℝ) {u:Space} (h:0<‖u‖):‖(s/‖u‖) • u‖=|s|:=by simp [norm_smul,h.ne']
lemma near {u v:Space} {s t e d:ℝ} (p:0<‖u‖) (q:0<‖v‖) (h:|s-t|≤ e) (k:‖u-v‖≤ d):‖(s/‖u‖) • u-(t/‖v‖) • v‖≤ e+|t| *min 2 (2*d/‖v‖):=by
  rcases le_total 2 (2*d/‖v‖) with z|z
  --> z : 2 ≤ 2 * d / ‖v‖
  · rw [min_eq_left z]
    --> ⊢ ‖(s / ‖u‖) • u - (t / ‖v‖) • v‖ ≤ e + |t| * 2
    refine (norm_sub_le _ _).trans ?_
    --> ⊢ ‖(s / ‖u‖) • u‖ + ‖(t / ‖v‖) • v‖ ≤ e + |t| * 2
    rw [ns _ p,ns _ q];/-> ⊢ |s| + |t| ≤ e + |t| * 2 -/ linarith [abs_sub_abs_le_abs_sub s t]
  --> z : 2 * d / ‖v‖ ≤ 2
  rw [min_eq_right z]
  --> ⊢ ‖(s / ‖u‖) • u - (t / ‖v‖) • v‖ ≤ e + |t| * (2 * d / ‖v‖)
  have:(s/‖u‖) • u-(t/‖v‖) • v=((s-t)/‖u‖) • u+(t/‖v‖) • (((‖v‖-‖u‖)/‖u‖) • u+(u-v)):=by
    match_scalars <;> field_simp <;> ring
  rw [this]
  --> ⊢ ‖((s - t) / ‖u‖) • u + (t / ‖v‖) • (((‖v‖ - ‖u‖) / ‖u‖) • u + (u - v))‖ ≤ e + |t| * (2 * d / ‖v‖)
  refine norm_add_le_of_le (by rwa [ns _ p]) ?_
  --> ⊢ ‖(t / ‖v‖) • (((‖v‖ - ‖u‖) / ‖u‖) • u + (u - v))‖ ≤ |t| * (2 * d / ‖v‖)
  rw [norm_smul,norm_div,norm_norm,Real.norm_eq_abs,div_mul_eq_mul_div,mul_div_assoc,two_mul]
  --> ⊢ |t| * (‖((‖v‖ - ‖u‖) / ‖u‖) • u + (u - v)‖ / ‖v‖) ≤ |t| * ((d + d) / ‖v‖)
  gcongr
  --> ⊢ ‖((‖v‖ - ‖u‖) / ‖u‖) • u + (u - v)‖ ≤ d + d
  exact norm_add_le_of_le (by rw [ns _ p,abs_sub_comm];exact (abs_norm_sub_norm_le _ _).trans k) k
lemma cross {u v m n:Space} {e f:ℝ} (h:‖u-m‖≤ e) (k:‖v-n‖≤ f):inner ℝ u v≤ inner ℝ m n+‖m‖*f+e*(‖n‖+f):=by
  have a:=(real_inner_le_norm m (v-n)).trans (mul_le_mul_of_nonneg_left k (norm_nonneg _))
  have b:=(real_inner_le_norm (u-m) v).trans (mul_le_mul h (show ‖v‖≤‖n‖+f by linarith [norm_sub_norm_le v n]) (norm_nonneg _) ((norm_nonneg _).trans h))
  simp only [inner_sub_left,inner_sub_right] at a b;linarith
lemma dde (a b):dd a b=‖nuc a-nuc b‖^2:=by simp [dd,EuclideanSpace.norm_sq_eq,nuc,sum_range_succ,Fin.sum_univ_three]
lemma celll (H:Lo.Facts) {p:Space} (hp:∀a,0<‖p-nuc a‖) {w x y z d} (hw:w<48) (hd:‖p- !₂[x,y,z]‖≤ d) (h:ee≤ cell w x y z d):ee≤L w p:=by
  revert h
  --> ⊢ ee ≤ cell w x y z d → ee ≤ L w p
  unfold cell
  extract_lets r I J s e bad
  --> r : ℕ → ℝ;  I J : ℕ → ℕ;  s e : ℕ → ℝ;  bad : ℕ
  --> ⊢ (ee ≤ if bad = 0 then ∑ a ∈ range 7, rq w a (I a) (J a) - se w - ∑ a ∈ range 7, ∑ b ∈ range a, (s a / r a * (s b / r b) * ((r a * r a + r b * r b - dd a b) / 2) + |s a| * e b + e a * (|s b| + e b)) else ee - 1) → ee ≤ L w p
  intro h
  --> h : ee ≤ if bad = 0 then ∑ a ∈ range 7, rq w a (I a) (J a) - se w - ∑ a ∈ range 7, ∑ b ∈ range a, (s a / r a * (s b / r b) * ((r a * r a + r b * r b - dd a b) / 2) + |s a| * e b + e a * (|s b| + e b)) else ee - 1
  split_ifs at h with k
  swap
  --> k : ¬bad = 0;  h : ee ≤ ee - 1
  · linarith
  --> k : bad = 0
  --> h : ee ≤ ∑ a ∈ range 7, rq w a (I a) (J a) - se w - ∑ a ∈ range 7, ∑ b ∈ range a, (s a / r a * (s b / r b) * ((r a * r a + r b * r b - dd a b) / 2) + |s a| * e b + e a * (|s b| + e b))
  set c:Space:= !₂[x,y,z]
  have re (a):r a=‖c-nuc a‖:=by simp [r,dis,c,nuc,EuclideanSpace.norm_eq,Fin.sum_univ_three]
  have key (a) (ha:a∈range 7):0<‖c-nuc a‖ ∧ rq w a (I a) (J a)≤A w a ‖p-nuc a‖ ∧ ‖G a p-(s a/‖c-nuc a‖) • (c-nuc a)‖≤ e a:=by
    have t:=sum_eq_zero_iff.1 k a ha
    --> t : (if 0 < r a ∧ (I a = 0 ∨ RR (I a) ≤ r a - d) ∧ (16000 ≤ J a ∨ r a + d ≤ RR (J a)) ∧ J a - 2 ^ lgg (J a - I a) ≤ I a + 2 ^ lgg (J a - I a) ∧ 2 ^ lgg (J a - I a) ≤ J a then 0 else 1) = 0
    simp only [ite_eq_left_iff,one_ne_zero,imp_false,not_not] at t
    --> t : 0 < r a ∧ (I a = 0 ∨ RR (I a) ≤ r a - d) ∧ (16000 ≤ J a ∨ r a + d ≤ RR (J a)) ∧ J a - 2 ^ lgg (J a - I a) ≤ I a + 2 ^ lgg (J a - I a) ∧ 2 ^ lgg (J a - I a) ≤ J a
    obtain ⟨t0,t1,t2,t3⟩:=t
    --> t0 : 0 < r a;  t1 : I a = 0 ∨ RR (I a) ≤ r a - d;  t2 : 16000 ≤ J a ∨ r a + d ≤ RR (J a)
    --> t3 : J a - 2 ^ lgg (J a - I a) ≤ I a + 2 ^ lgg (J a - I a) ∧ 2 ^ lgg (J a - I a) ≤ J a
    rw [re] at t0 t1 t2
    --> t0 : 0 < ‖c - nuc a‖;  t1 : I a = 0 ∨ RR (I a) ≤ ‖c - nuc a‖ - d
    --> t2 : 16000 ≤ J a ∨ ‖c - nuc a‖ + d ≤ RR (J a)
    have n:‖(p-nuc a)-(c-nuc a)‖≤ d:=by simpa using hd
    have m:=abs_le.1 ((abs_norm_sub_norm_le _ _).trans n)
    --> m : -d ≤ ‖p - nuc a‖ - ‖c - nuc a‖ ∧ ‖p - nuc a‖ - ‖c - nuc a‖ ≤ d
    have b:Bin (I a) (J a) ‖p-nuc a‖:=⟨t1.elim (fun t=>by rw [t,rz];positivity) (fun t=>by linarith),t2.imp id fun t=>by linarith⟩
    have l:=rql (w:=48) (a:=a) b t3 fun i b=>(base H a b).1
    --> l : rq 48 a (I a) (J a) ≤ S a ‖p - nuc a‖
    have u:=rql (w:=49) (a:=a) b t3 fun i b=>(base H a b).2.1
    --> u : rq 49 a (I a) (J a) ≤ -S a ‖p - nuc a‖
    refine ⟨t0,rql b t3 fun i b=>(base H a b).2.2.2 w hw,?_⟩
    --> ⊢ ‖G a p - (s a / ‖c - nuc a‖) • (c - nuc a)‖ ≤ e a
    simp only [e,re]
    --> ⊢ ‖G a p - (s a / ‖c - nuc a‖) • (c - nuc a)‖ ≤ s a - rq 48 a (I a) (J a) + |s a| * min 2 (2 * d / ‖c - nuc a‖)
    exact near (hp a) t0 (by simp only [s,abs_le];constructor <;> linarith) n
  refine h.trans (sub_le_sub (sub_le_sub_right (sum_le_sum fun a ha=>(key a ha).2.1) _) (sum_le_sum fun a ha=>sum_le_sum fun b hb=>?_))
  --> a : ℕ;  ha : a ∈ range 7;  b : ℕ;  hb : b ∈ range a
  --> ⊢ inner ℝ (G a p) (G b p) ≤ s a / r a * (s b / r b) * ((r a * r a + r b * r b - dd a b) / 2) + |s a| * e b + e a * (|s b| + e b)
  have ka:=key a ha
  --> ka : 0 < ‖c - nuc a‖ ∧ rq w a (I a) (J a) ≤ A w a ‖p - nuc a‖ ∧ ‖G a p - (s a / ‖c - nuc a‖) • (c - nuc a)‖ ≤ e a
  have kb:=key b (mem_range.2 ((mem_range.1 hb).trans (mem_range.1 ha)))
  --> kb : 0 < ‖c - nuc b‖ ∧ rq w b (I b) (J b) ≤ A w b ‖p - nuc b‖ ∧ ‖G b p - (s b / ‖c - nuc b‖) • (c - nuc b)‖ ≤ e b
  refine (cross ka.2.2 kb.2.2).trans_eq ?_
  --> ⊢ inner ℝ ((s a / ‖c - nuc a‖) • (c - nuc a)) ((s b / ‖c - nuc b‖) • (c - nuc b)) + ‖(s a / ‖c - nuc a‖) • (c - nuc a)‖ * e b + e a * (‖(s b / ‖c - nuc b‖) • (c - nuc b)‖ + e b) = …
  rw [ns _ ka.1,ns _ kb.1,real_inner_smul_left,real_inner_smul_right,re,re,dde,norm_sub_rev (nuc a),show nuc b-nuc a=(c-nuc a)-(c-nuc b) by abel,norm_sub_sq_real]
  --> ⊢ s a / ‖c - nuc a‖ * (s b / ‖c - nuc b‖ * inner ℝ (c - nuc a) (c - nuc b)) + |s a| * e b + e a * (|s b| + e b) = s a / ‖c - nuc a‖ * (s b / ‖c - nuc b‖) * ((‖c - nuc a‖ * ‖c - nuc a‖ + ‖c - nuc b‖ * ‖c - nuc b‖ - (‖c - nuc a‖ ^ 2 - 2 * inner ℝ (c - nuc a) (c - nuc b) + ‖c - nuc b‖ ^ 2)) / 2) + |s a| * e b + e a * (|s b| + e b)
  ring
lemma half {p x h:ℝ} (k:|p-x|≤ h):∃i<2,|p-sg i x h|≤ h/2:=by
  rw [abs_le] at k
  rcases le_total p x with t|t
  · refine ⟨0,by omega,?_⟩;simp only [sg,↓reduceIte,abs_le];constructor <;> linarith
  · refine ⟨1,by omega,?_⟩;simp only [sg,one_ne_zero,↓reduceIte,abs_le];constructor <;> linarith
lemma treel (H:Lo.Facts) {p:Space} (hp:∀a,0<‖p-nuc a‖) (n):∀x y z h,tree n x y z h=0→|p 0-x|≤ h→|p 1-y|≤ h→|p 2-z|≤ h→∃w<48,ee≤L w p:=by
  induction n with
  --> ⊢ ∀ (x y z h : ℝ), tree 0 x y z h = 0 → …
  | zero=>intro x y z h t;rw [tree] at t;/-> x y z h : ℝ;  t : (if 0 = 0 then if x + y + z < RR (40000 + 0) then 1 else 1 else if ee ≤ cell (pick x y z % 48) x y z (1.7321 * h) then 0 else ∑ i ∈ range 8, tree (0 - 1) (sg (i / 4) x h) (sg (i / 2 % 2) y h) (sg (i % 2) z h) (h / 2)) = 0 -/ simp at t
  | succ n ih=>
    --> ih : ∀ (x y z h : ℝ), tree n x y z h = 0 → |p.ofLp 0 - x| ≤ h → |p.ofLp 1 - y| ≤ h → |p.ofLp 2 - z| ≤ h → ∃ w < 48, ee ≤ L w p
    --> ⊢ ∀ (x y z h : ℝ), tree (n + 1) x y z h = 0 → …
    intro x y z h t a b c
    --> x y z h : ℝ;  t : tree (n + 1) x y z h = 0;  a : |p.ofLp 0 - x| ≤ h;  b : |p.ofLp 1 - y| ≤ h
    --> c : |p.ofLp 2 - z| ≤ h
    rw [tree] at t;simp only [Nat.add_one_ne_zero,↓reduceIte,↓reduceDIte,Nat.add_sub_cancel] at t
    --> t : (if ee ≤ cell (pick x y z % 48) x y z (1.7321 * h) then 0 else ∑ x_1 ∈ range 8, tree n (sg (x_1 / 4) x h) (sg (x_1 / 2 % 2) y h) (sg (x_1 % 2) z h) (h / 2)) = 0
    split_ifs at t with k
    --> k : ee ≤ cell (pick x y z % 48) x y z (1.7321 * h);  t : 0 = 0
    · have w:pick x y z%48<48:=by omega
      refine ⟨_,w,celll H hp w ?_ k⟩
      --> ⊢ ‖p - !₂[x, y, z]‖ ≤ 1.7321 * h
      have h0:=(abs_nonneg _).trans a
      --> h0 : 0 ≤ h
      have q {t:ℝ} (k:|t|≤ h):t^2≤ h^2:=sq_le_sq' (abs_le.1 k).1 (abs_le.1 k).2
      rw [EuclideanSpace.norm_eq,Real.sqrt_le_left (by positivity)]
      --> ⊢ ∑ i, ‖(p - !₂[x, y, z]).ofLp i‖ ^ 2 ≤ (1.7321 * h) ^ 2
      simp [Fin.sum_univ_three];/-> ⊢ (p.ofLp 0 - x) ^ 2 + (p.ofLp 1 - y) ^ 2 + (p.ofLp 2 - z) ^ 2 ≤ (1.7321 * h) ^ 2 -/ nlinarith [q a,q b,q c,sq_nonneg h]
    --> k : ¬ee ≤ cell (pick x y z % 48) x y z (1.7321 * h)
    --> t : ∑ x_1 ∈ range 8, tree n (sg (x_1 / 4) x h) (sg (x_1 / 2 % 2) y h) (sg (x_1 % 2) z h) (h / 2) = 0
    obtain ⟨i,_,a⟩:=half a
    --> i : ℕ;  left✝ : i < 2;  a : |p.ofLp 0 - sg i x h| ≤ h / 2
    obtain ⟨j,_,b⟩:=half b
    --> j : ℕ;  left✝ : j < 2;  b : |p.ofLp 1 - sg j y h| ≤ h / 2
    obtain ⟨l,_,c⟩:=half c
    --> l : ℕ;  left✝ : l < 2;  c : |p.ofLp 2 - sg l z h| ≤ h / 2
    obtain ⟨m,hm,rfl,rfl,rfl⟩:∃m<8,m/4=i ∧ m/2%2=j ∧ m%2=l:=⟨4*i+2*j+l,by omega⟩
    exact ih _ _ _ _ (sum_eq_zero_iff.1 t m (mem_range.2 hm)) a b c
lemma every (H:Lo.Facts) {p:Space} (hp:∀a,0<‖p-nuc a‖):∃w<48,ee≤L w p:=by
  have ⟨_,_,_,h4,h5,_,h7,_⟩:=H
  --> left✝³ : ∀ j < 10, 0 < bb j ∧ 0 < vv j;  left✝² : ∀ w < 48, 0 < ww w
  --> left✝¹ : ∀ a < 7, ZZ a ≤ ∑ j ∈ range 10, cc a j;  h4 : ∀ a < 7, ∀ k < 3, RR 15999 + |XX a k| ≤ 1024
  --> h5 : ee ≤ ∑ a ∈ range 7, T0 47 a 15999 - se 47 - ∑ a ∈ range 7, ∑ b ∈ range a, far a * far b
  --> left✝ : -93.67 ≤ 16 * ee - jj / 2 + nrep;  h7 : tree 34 0 0 0 1024 = 0;  right✝ : True
  by_cases h:∀k,|p k-0|≤1024
  --> h : ∀ (k : Fin 3), |p.ofLp k - 0| ≤ 1024
  · exact treel H hp _ _ _ _ _ h7 (h 0) (h 1) (h 2)
  --> h : ¬∀ (k : Fin 3), |p.ofLp k - 0| ≤ 1024
  simp only [not_forall,not_le,sub_zero] at h
  --> h : ∃ x, 1024 < |p.ofLp x|
  obtain ⟨k,h⟩:=h
  --> k : Fin 3;  h : 1024 < |p.ofLp k|
  have b (a) (ha:a<7):Bin 15999 (15999+1) ‖p-nuc a‖:=by
    refine ⟨?_,.inl le_rfl⟩
    --> ⊢ RR 15999 ≤ ‖p - nuc a‖
    have t:|p k-nuc a k|≤‖p-nuc a‖:=PiLp.norm_apply_le (p-nuc a) k
    rw [show nuc a k=XX a k by fin_cases k <;> rfl] at t
    --> t : |p.ofLp k - XX a ↑k| ≤ ‖p - nuc a‖
    linarith [h4 a ha k k.2,abs_sub_abs_le_abs_sub (p k) (XX a k)]
  refine ⟨47,by omega,h5.trans (sub_le_sub (sub_le_sub_right (sum_le_sum fun a ha=>(base H a (b a (mem_range.1 ha))).2.2.2 47 (by omega)) _) (sum_le_sum fun a ha=>sum_le_sum fun c hc=>?_))⟩
  --> a : ℕ;  ha : a ∈ range 7;  c : ℕ;  hc : c ∈ range a  ⊢ inner ℝ (G a p) (G c p) ≤ far a * far c
  rw [mem_range] at ha hc
  --> ha : a < 7;  hc : c < a
  have n (a) (ha:a<7):‖G a p‖≤ far a:=(ns _ (hp a)).trans_le (base H a (b a ha)).2.2.1
  exact (real_inner_le_norm _ _).trans (mul_le_mul (n a ha) (n c (hc.trans ha)) (norm_nonneg _) ((norm_nonneg _).trans (n a ha)))
end LL
end
end

-- Module Fi
section
noncomputable section
namespace LL
open QM Numerics Finset MeasureTheory
def S' (a:ℕ) (r:ℝ):=∑j∈range 10,cc a j*(-4*bb j*yy j r^5)
def F' (k:Fin 3) (a:ℕ) (x:Space):=S a ‖x-nuc a‖/‖x-nuc a‖+(S' a ‖x-nuc a‖-S a ‖x-nuc a‖/‖x-nuc a‖)*((x-nuc a) k/‖x-nuc a‖)^2
def F (k:Fin 3) (x:Space):=∑a∈range 7,S a ‖x-nuc a‖/‖x-nuc a‖*(x-nuc a) k
def V (x:Space):=∑k,(∑a∈range 7,F' k a x-F k x^2)
lemma ssum (n) {f:ℕ→Space→ℝ} (h:∀j<n,Slow (f j)):Slow fun x=>∑j∈range n,f j x:=by
  induction n with
  | zero=>simp only [sum_range_zero];fun_prop
  | succ n ih=>
    simp only [sum_range_succ]
    exact (ih fun j k=>h j (by omega)).add (h n (by omega))
lemma one (H:Lo.Facts):Weight V ∧ ∀u,Test u→∫x,V x*u x^2≤∫x,∑k,pd (unit k) u x^2:=by
  have y (a j) (hj:j<10):Slow fun x:Space=>yy j ‖x-nuc a‖:=by
    have:=(H.1 j hj).1
    --> this : 0 < bb j
    unfold yy
    --> ⊢ Slow fun x => 1 / (1 + bb j * ‖x - nuc a‖)
    refine ⟨by fun_prop,1,0,fun x=>?_⟩
    --> x : Space  ⊢ |1 / (1 + bb j * ‖x - nuc a‖)| ≤ 1 * (1 + ‖x‖) ^ 0
    rw [abs_of_pos (by positivity),pow_zero,mul_one,div_le_one (by positivity)]
    --> ⊢ 1 ≤ 1 + bb j * ‖x - nuc a‖
    exact le_add_of_nonneg_right (by positivity)
  have s (a):Slow fun x:Space=>S a ‖x-nuc a‖:=ssum 10 fun j h=>
    (show ∀f:Space→ℝ,Slow f→Slow fun x=>cc a j*f x^4 from fun f h=>by fun_prop) _ (y a j h)
  have s' (a):Slow fun x:Space=>S' a ‖x-nuc a‖:=ssum 10 fun j h=>
    (show ∀f:Space→ℝ,Slow f→Slow fun x=>cc a j*(-4*bb j*f x^5) from fun f h=>by fun_prop) _ (y a j h)
  have w (f:Space→ℝ) (h:Slow f) (a):Weight f ∧ Weight fun x=>f x/‖x-nuc a‖:=⟨by fun_prop,by fun_prop⟩
  have d (a) (r:ℝ) (hr:0<r):HasDerivAt (S a) (S' a r) r:=by
    refine HasDerivAt.fun_sum fun j hj=>HasDerivAt.const_mul _ ?_
    --> j : ℕ;  hj : j ∈ range 10  ⊢ HasDerivAt (fun y => yy j y ^ 4) (-4 * bb j * yy j r ^ 5) r
    have:=(H.1 j (mem_range.1 hj)).1
    --> this : 0 < bb j
    refine (((hasDerivAt_const r (1:ℝ)).fun_div (((hasDerivAt_id' r).const_mul (bb j)).const_add 1) (by positivity)).fun_pow 4).congr_deriv ?_
    --> ⊢ ↑4 * (1 / (1 + bb j * r)) ^ (4 - 1) * ((0 * (1 + bb j * r) - 1 * (bb j * 1)) / (1 + bb j * r) ^ 2) = -4 * bb j * yy j r ^ 5
    norm_num [yy];/-> ⊢ 4 * ((1 + bb j * r) ^ 3)⁻¹ * (-bb j / (1 + bb j * r) ^ 2) = -(4 * bb j * ((1 + bb j * r) ^ 5)⁻¹) -/ field_simp
  have W (k):WeakDeriv (unit k) (F k) fun x=>∑a∈range 7,F' k a x:=WeakDeriv.sum _ fun a _=>
    WeakDeriv.radial (nuc a) Set.countable_empty (fun r h=>(d a r h).continuousAt.continuousWithinAt) (fun r h _=>d a r h) (w _ (s a) a).2 (w _ (s' a) a).1 k
  have f (k):Slow (F k):=ssum 7 fun a _=>by
    --> k : Fin 3;  a : ℕ;  x✝ : a < 7  ⊢ Slow fun x => S a ‖x - nuc a‖ / ‖x - nuc a‖ * (x - nuc a).ofLp k
    have:Slow fun x:Space=>(x-nuc a) k/‖x-nuc a‖:=⟨by fun_prop,1,0,fun x=>by
      --> x : Space  ⊢ |(x - nuc a).ofLp k / ‖x - nuc a‖| ≤ 1 * (1 + ‖x‖) ^ 0
      rw [pow_zero,mul_one,abs_div,abs_norm];/-> ⊢ |(x - nuc a).ofLp k| / ‖x - nuc a‖ ≤ 1 -/ exact div_le_one_of_le₀ (PiLp.norm_apply_le (x-nuc a) k) (norm_nonneg _)⟩
    simp only [div_mul_eq_mul_div];simp only [mul_div_assoc];/-> ⊢ Slow fun x => S a ‖x - nuc a‖ * ((x - nuc a).ofLp k / ‖x - nuc a‖) -/ exact (s a).mul this
  have v:Weight V:=(show ∀f g:Fin 3→Space→ℝ,(∀k,Slow (f k))→(∀k,Weight (g k))→Weight fun x=>∑k,(g k x-f k x^2) from fun f g _ _=>by fun_prop) _ _ f fun k=>(W k).weight'
  refine ⟨v,fun u hu=>?_⟩
  --> u : Space → ℝ;  hu : Test u
  simpa using barta (w:=fun _ _=>1) hu W (fun _=>by fun_prop) v (.of_forall fun x=>by simp [V])
lemma sqs (g:ℕ→Space) (n):‖∑a∈range n,g a‖^2=∑a∈range n,‖g a‖^2+2*∑a∈range n,∑b∈range a,inner ℝ (g a) (g b):=by
  induction n with
  --> ⊢ ‖∑ a ∈ range 0, g a‖ ^ 2 = ∑ a ∈ range 0, ‖g a‖ ^ 2 + 2 * ∑ a ∈ range 0, ∑ b ∈ range a, inner ℝ (g a) (g b)
  | zero=>simp
  --> ih : ‖∑ a ∈ range n, g a‖ ^ 2 = ∑ a ∈ range n, ‖g a‖ ^ 2 + 2 * ∑ a ∈ range n, ∑ b ∈ range a, inner ℝ (g a) (g b)
  --> ⊢ ‖∑ a ∈ range (n + 1), g a‖ ^ 2 = ∑ a ∈ range (n + 1), ‖g a‖ ^ 2 + 2 * ∑ a ∈ range (n + 1), ∑ b ∈ range a, inner ℝ (g a) (g b)
  | succ n ih=>simp only [sum_range_succ];rw [norm_add_sq_real,ih,real_inner_comm,inner_sum];/-> ⊢ ∑ a ∈ range n, ‖g a‖ ^ 2 + 2 * ∑ a ∈ range n, ∑ b ∈ range a, inner ℝ (g a) (g b) + 2 * ∑ i ∈ range n, inner ℝ (g n) (g i) + ‖g n‖ ^ 2 = ∑ a ∈ range n, ‖g a‖ ^ 2 + ‖g n‖ ^ 2 + 2 * (∑ a ∈ range n, ∑ b ∈ range a, inner ℝ (g a) (g b) + ∑ b ∈ range n, inner ℝ (g n) (g b)) -/ ring
lemma pt (H:Lo.Facts) {p:Space} (hp:∀a,0<‖p-nuc a‖):∃w<48,ee≤V p/2-∑a∈range 7,ZZ a/‖p-nuc a‖+(∑a∈range 7,K w a ‖p-nuc a‖-se w):=by
  obtain ⟨w,hw,h⟩:=every H hp
  --> w : ℕ;  hw : w < 48;  h : ee ≤ L w p
  use w,hw
  --> ⊢ ee ≤ V p / 2 - ∑ a ∈ range 7, ZZ a / ‖p - nuc a‖ + (∑ a ∈ range 7, K w a ‖p - nuc a‖ - se w)
  have a:∑k,F k p^2=‖∑a∈range 7,G a p‖^2:=by rw [EuclideanSpace.norm_sq_eq];/-> ⊢ ∑ k, F k p ^ 2 = ∑ i, ‖(∑ a ∈ range 7, G a p).ofLp i‖ ^ 2 -/ simp [F,G]
  have n (a):‖G a p‖^2=S a ‖p-nuc a‖^2:=by rw [G,ns _ (hp a),sq_abs]
  have b (a) (ha:a∈range 7):D a ‖p-nuc a‖+ZZ a/‖p-nuc a‖≤(∑k,F' k a p)/2:=by
    have r0:=hp a
    --> r0 : 0 < ‖p - nuc a‖
    have e:∑k,(p-nuc a) k^2=‖p-nuc a‖^2:=by simp [EuclideanSpace.norm_sq_eq]
    simp only [F',sum_add_distrib,←mul_sum,div_pow,←sum_div,e]
    --> ⊢ … ≤ ((∑ i, S a ‖p - nuc a‖) / ‖p - nuc a‖ + (S' a ‖p - nuc a‖ - S a ‖p - nuc a‖ / ‖p - nuc a‖) * (‖p - nuc a‖ ^ 2 / ‖p - nuc a‖ ^ 2)) / 2
    generalize ‖p-nuc a‖=r at r0
    --> r : ℝ;  r0 : 0 < r
    --> ⊢ D a r + ZZ a / r ≤ ((∑ i, S a r) / r + (S' a r - S a r / r) * (r ^ 2 / r ^ 2)) / 2
    have t:D a r+(∑j∈range 10,cc a j)/r=S a r/r+S' a r/2:=by
      simp only [D,S,S',sum_div,←sum_add_distrib]
      --> ⊢ ∑ x ∈ range 10, (-cc a x * hh x r + cc a x / r) = ∑ x ∈ range 10, (cc a x * yy x r ^ 4 / r + cc a x * (-4 * bb x * yy x r ^ 5) / 2)
      refine sum_congr rfl fun j hj=>?_
      --> j : ℕ;  hj : j ∈ range 10
      --> ⊢ -cc a j * hh j r + cc a j / r = cc a j * yy j r ^ 4 / r + cc a j * (-4 * bb j * yy j r ^ 5) / 2
      have:=(H.1 j (mem_range.1 hj)).1
      --> this : 0 < bb j
      unfold hh yy;field_simp;/-> ⊢ cc a j * 2 * (-(bb j * r * ((1 + bb j * r) * ((1 + bb j * r) * ((1 + bb j * r) * (1 + bb j * r + 1) + 1) + 1) + 2)) + (1 + bb j * r) ^ 5) = cc a j * ((1 + bb j * r) * 2 + -(bb j * r * 4)) -/ ring
    rw [div_self (by positivity),Fin.sum_univ_three,add_div _ _ r,add_div _ _ r]
    --> ⊢ D a r + ZZ a / r ≤ (S a r / r + S a r / r + S a r / r + (S' a r - S a r / r) * 1) / 2
    linarith [div_le_div_of_nonneg_right (H.2.2.1 a (mem_range.1 ha)) r0.le]
  have b:=sum_le_sum b
  --> b : ∑ i ∈ range 7, (D i ‖p - nuc i‖ + ZZ i / ‖p - nuc i‖) ≤ ∑ i ∈ range 7, (∑ k, F' k i p) / 2
  rw [←sum_div,sum_comm,sum_add_distrib] at b
  --> b : ∑ x ∈ range 7, D x ‖p - nuc x‖ + ∑ x ∈ range 7, ZZ x / ‖p - nuc x‖ ≤ (∑ y, ∑ x ∈ range 7, F' y x p) / 2
  simp only [sqs,n] at a
  --> a : ∑ k, F k p ^ 2 = ∑ x ∈ range 7, S x ‖p - nuc x‖ ^ 2 + 2 * ∑ a ∈ range 7, ∑ b ∈ range a, inner ℝ (G a p) (G b p)
  simp only [V,L,A,sum_sub_distrib,sum_add_distrib,←sum_div] at h ⊢
  --> h : ee ≤ ∑ x ∈ range 7, D x ‖p - nuc x‖ + ∑ x ∈ range 7, K w x ‖p - nuc x‖ - (∑ i ∈ range 7, S i ‖p - nuc i‖ ^ 2) / 2 - se w - ∑ a ∈ range 7, ∑ b ∈ range a, inner ℝ (G a p) (G b p)
  --> ⊢ ee ≤ (∑ x, ∑ a ∈ range 7, F' x a p - ∑ x, F x p ^ 2) / 2 - ∑ a ∈ range 7, ZZ a / ‖p - nuc a‖ + …
  linarith
lemma many (H:Lo.Facts):∀ᵐ x:Config 16,-93.67≤∑i,V (x i)/2+(molecule 16 8 nuclei).potential x:=by
  have z:∀ᵐ p:Space,∀a,0<‖p-nuc a‖:=ae_all_iff.2 fun a=>by simp [ae_iff,sub_eq_zero]
  filter_upwards [ae_distinct,ae_all_iff.2 fun i:Fin 16=>ae_particle z i] with x d p
  --> x : Config 16;  d : ∀ (i j : Fin 16), i ≠ j → x i ≠ x j
  --> p : ∀ (i : Fin 16) (a : ℕ), 0 < ‖x i - nuc a‖
  choose w hw h using fun i=>pt H (p i)
  --> w : Fin 16 → ℕ;  hw : ∀ (i : Fin 16), w i < 48
  --> h : ∀ (i : Fin 16), ee ≤ V (x i) / 2 - ∑ a ∈ range 7, ZZ a / ‖x i - nuc a‖ + (∑ a ∈ range 7, K (w i) a ‖x i - nuc a‖ - se (w i))
  have o:=(onsager_clouds x (fun i=>H.2.1 _ (hw i)) (range 7×ˢrange 10) (fun a=>qq a.1 a.2) (fun a=>nuc a.1) (v:=fun a=>vv a.2) fun a h=>(H.1 _ (mem_range.1 (mem_product.1 h).2)).2).trans (sum_le_sum fun i _=>sum_le_sum fun j hj=>softCoulomb_le _ (norm_sub_pos_iff.2 (d i j (mem_Iio.1 hj).ne')))
  --> o : ∑ i, (∑ a ∈ range 7 ×ˢ range 10, qq a.1 a.2 * softCoulomb (1 / √(ww (w i) + vv a.2)) ‖x i - nuc a.1‖ - 1 / √(2 * Real.pi * ww (w i))) - (∑ a ∈ range 7 ×ˢ range 10, ∑ b ∈ range 7 ×ˢ range 10, qq a.1 a.2 * softCoulomb (1 / √(vv a.2 + vv b.2)) ‖nuc a.1 - nuc b.1‖ * qq b.1 b.2) / 2 ≤ ∑ i, ∑ i_1 < i, 1 / ‖x i - x i_1‖
  have e (a b):(if a=b then 0 else √(dd a b))=‖nuc a-nuc b‖:=by split_ifs with k <;> simp [k,dde]
  have j:=H.2.2.2.2.2.1
  --> j : -93.67 ≤ 16 * ee - jj / 2 + nrep
  simp only [jj,e,sofe] at j
  --> j : -93.67 ≤ 16 * ee - (∑ x ∈ range 7, ∑ x_1 ∈ range 10, ∑ x_2 ∈ range 7, ∑ x_3 ∈ range 10, qq x x_1 * softCoulomb (1 / √(vv x_1 + vv x_3)) ‖nuc x - nuc x_2‖ * qq x_2 x_3) / 2 + nrep
  have t:=sum_le_sum fun i (_:i∈univ)=>h i
  --> t : ∑ i, ee ≤ ∑ i, (V (x i) / 2 - ∑ a ∈ range 7, ZZ a / ‖x i - nuc a‖ + (∑ a ∈ range 7, K (w i) a ‖x i - nuc a‖ - se (w i)))
  have c (p:Space):(nuclei.map fun n=>n.1/‖p-n.2‖).sum=∑a∈range 7,ZZ a/‖p-nuc a‖:=by rw [nuceq,sum_nucleiOf];/-> ⊢ ∑ a ∈ range 7, (ZZ a, !₂[XX a 0, XX a 1, XX a 2]).1 / ‖p - (ZZ a, !₂[XX a 0, XX a 1, XX a 2]).2‖ = ∑ a ∈ range 7, ZZ a / ‖p - nuc a‖ -/ rfl
  simp only [molecule,coulomb,c,nrepeq,K,se,sum_product,sum_add_distrib,sum_sub_distrib,sum_const,card_univ,Fintype.card_fin,nsmul_eq_mul,Nat.cast_ofNat] at o t ⊢
  --> o : ∑ x_1, ∑ x_2 ∈ range 7, ∑ x_3 ∈ range 10, qq x_2 x_3 * softCoulomb (1 / √(ww (w x_1) + vv x_3)) ‖x x_1 - nuc x_2‖ - ∑ x, 1 / √(2 * Real.pi * ww (w x)) - (∑ x ∈ range 7, ∑ x_1 ∈ range 10, ∑ x_2 ∈ range 7, ∑ x_3 ∈ range 10, qq x x_1 * softCoulomb (1 / √(vv x_1 + vv x_3)) ‖nuc x - nuc x_2‖ * qq x_2 x_3) / 2 ≤ ∑ i, ∑ i_1 < i, 1 / ‖x i - x i_1‖
  --> t : 16 * ee ≤ ∑ x_1, V (x x_1) / 2 - ∑ x_1, ∑ a ∈ range 7, ZZ a / ‖x x_1 - nuc a‖ + (∑ x_1, ∑ a ∈ range 7, ∑ j ∈ range 10, qq a j * softCoulomb (1 / √(ww (w x_1) + vv j)) ‖x x_1 - nuc a‖ - ∑ x, 1 / √(2 * Real.pi * ww (w x)))
  --> ⊢ -93.67 ≤ ∑ i, V (x i) / 2 + (∑ x_1, ∑ j < x_1, 1 / ‖x x_1 - x j‖ - ∑ x_1, ∑ a ∈ range 7, ZZ a / ‖x x_1 - nuc a‖ + nrep)
  linarith
lemma lower (H:Lo.Facts): -93.67≤ quantity:=by
  refine (regular_molecule 16 8 nuclei).le_groundEnergy_iff.2 fun u hu _=>?_
  --> u : (Fin 16 → Space) → ℝ;  hu : Test u;  x✝ : (molecule 16 8 nuclei).Allowed u
  --> ⊢ -93.67 * ∫ (x : Fin 16 → Space), u x ^ 2 ≤ (molecule 16 8 nuclei).energy u
  obtain ⟨v,b⟩:=one H
  --> v : Weight V
  --> b : ∀ (u : Space → ℝ), Test u → ∫ (x : Space), V x * u x ^ 2 ≤ ∫ (x : Space), ∑ k, pd (unit k) u x ^ 2
  have l (i:Fin 16):∫x,V (x i)*u x^2≤∫x,gradSqOf i u x:=by
    have:=lift₁ (t:=(∅:Finset ℕ)) (M:=0) (f:=0) (e:=0) (v:=fun x=>(-1/2)*V x) hu i (by fun_prop) (by simp) fun f hf=>by
      --> f : Space → ℝ;  hf : Test f
      --> ⊢ 0 * ∫ (y : Space), f y ^ 2 ≤ form₁ (fun x => -1 / 2 * V x) f f + ∑ a ∈ ∅, ∑ b ∈ ∅, 0 a b * ((∫ (y : Space), 0 a y * f y) * ∫ (y : Space), 0 b y * f y)
      simp only [form₁,←sq,←sum_div,mul_assoc,sum_empty]
      --> ⊢ 0 * ∫ (y : Space), f y ^ 2 ≤ (∫ (x : Space), (∑ i, pd (unit i) f x ^ 2) / 2 + -1 / 2 * (V x * f x ^ 2)) + 0
      rw [integral_add (by fun_prop) (by fun_prop),integral_div,integral_const_mul]
      --> ⊢ 0 * ∫ (y : Space), f y ^ 2 ≤ ((∫ (a : Space), ∑ i, pd (unit i) f a ^ 2) / 2 + -1 / 2 * ∫ (a : Space), V a * f a ^ 2) + 0
      linarith [b f hf]
    --> this : 0 * ∫ (x : Config 16), u x ^ 2 ≤ ((∫ (x : Config 16), gradSqOf i u x) / 2 + ∫ (x : Config 16), -1 / 2 * V (x i) * u x ^ 2) + ∑ a ∈ ∅, ∑ b ∈ ∅, 0 a b * rdm₁ u i (0 a) (0 b)
    simp only [sum_empty,mul_assoc,integral_const_mul] at this
    --> this : 0 * ∫ (x : Config 16), u x ^ 2 ≤ (… + -1 / 2 * ∫ (a : Config 16), V (a i) * u a ^ 2) + 0
    linarith
  have m:=many H
  --> m : ∀ᵐ (x : Config 16), -93.67 ≤ ∑ i, V (x i) / 2 + (molecule 16 8 nuclei).potential x
  have e:(molecule 16 8 nuclei).energy u=∫x,(∑i,gradSqOf i u x/2+(molecule 16 8 nuclei).potential x*u x^2):=by
    rw [←form_self];/-> ⊢ form (molecule 16 8 nuclei) u u = … -/ simp only [form,molecule,gradSqOf,sq,sum_div,mul_one]
  have w:Weight (molecule 16 8 nuclei).potential:=by cases regular_molecule 16 8 nuclei;/-> weight✝ : Weight (molecule 16 8 nuclei).potential;  sector✝ : Sector (molecule 16 8 nuclei).Allowed;  bounded✝ : ∃ E, AtLeast (molecule 16 8 nuclei) E -/ assumption
  rw [e,←integral_const_mul]
  --> ⊢ ∫ (a : Fin 16 → Space), -93.67 * u a ^ 2 ≤ ∫ (x : Config 16), ∑ i, gradSqOf i u x / 2 + (molecule 16 8 nuclei).potential x * u x ^ 2
  generalize (molecule 16 8 nuclei).potential=P at m w
  --> P : (Fin 16 → Space) → ℝ;  m : ∀ᵐ (x : Config 16), -93.67 ≤ ∑ i, V (x i) / 2 + P x;  w : Weight P
  --> ⊢ ∫ (a : Fin 16 → Space), -93.67 * u a ^ 2 ≤ ∫ (x : Config 16), ∑ i, gradSqOf i u x / 2 + P x * u x ^ 2
  have vi (i:Fin 16):Integrable fun x:Config 16=>V (x i)*u x^2:=by fun_prop
  have gi (i):Integrable (gradSqOf i u):=by unfold gradSqOf;/-> ⊢ Integrable (fun x => ∑ k, pd (unitOf i k) u x ^ 2) volume -/ fun_prop
  trans ∫x,(∑i,V (x i)*u x^2/2+P x*u x^2)
  --> ⊢ ∫ (a : Fin 16 → Space), -93.67 * u a ^ 2 ≤ ∫ (x : Fin 16 → Space), ∑ i, V (x i) * u x ^ 2 / 2 + P x * u x ^ 2
  · refine integral_mono_ae (by fun_prop) (by fun_prop) (m.mono fun x h=>?_)
    --> x : Config 16;  h : -93.67 ≤ ∑ i, V (x i) / 2 + P x
    --> ⊢ (fun a => -93.67 * u a ^ 2) x ≤ (fun x => ∑ i, V (x i) * u x ^ 2 / 2 + P x * u x ^ 2) x
    simpa only [add_mul,sum_mul,div_mul_eq_mul_div] using mul_le_mul_of_nonneg_right h (sq_nonneg (u x))
  --> ⊢ ∫ (x : Fin 16 → Space), ∑ i, V (x i) * u x ^ 2 / 2 + P x * u x ^ 2 ≤ …
  simp (disch:=fun_prop) only [integral_add,integral_finsetSum,integral_div]
  --> ⊢ ∑ x, (∫ (a : Fin 16 → Space), V (a x) * u a ^ 2) / 2 + ∫ (a : Fin 16 → Space), P a * u a ^ 2 ≤ ∑ x, (∫ (a : Config 16), gradSqOf x u a) / 2 + ∫ (a : Config 16), P a * u a ^ 2
  gcongr ∑i,?_/2+_ with i
  --> i : Fin 16;  a✝ : i ∈ univ
  --> ⊢ ∫ (a : Fin 16 → Space), V (a i) * u a ^ 2 ≤ ∫ (a : Config 16), gradSqOf i u a
  exact l i
end LL
end
end

-- Module Main
theorem Facts.Up (h : _root_.Facts) : Up.Facts :=
  ⟨h.1, h.2.1, h.2.2.1, trivial⟩
theorem Facts.Lo (h : _root_.Facts) : Lo.Facts := …  -- left out, as it's much like another proof
section
theorem main : Facts → Claim (-93.67) ∧ ¬Claim (-49.0593) := fun h => ⟨LL.lower h.Lo,not_le.2 (upper h.Up)⟩
end
```
